# HeN²⁺: fourth level: bounds proved in Lean

## Problem

I want rigorous lower and upper bounds on the fourth lowest energy level, in hartree, of HeN²⁺ with its nuclei 1.8 bohr apart, among states with the symmetry ⁴Σ⁺ (total spin 3/2, orbital angular momentum 0 about the axis, even under reflection in a plane that contains the axis). Each multiplet counts as one level. The Hamiltonian is the nonrelativistic Coulomb one, with fixed point nuclei, and the energy includes their repulsion. The Lean file below gives their positions in bohr.

## Result

The exact value is between -231.02 and 7.781.

## The claim in Lean 4

```lean
import Mathlib

open MeasureTheory

abbrev Space := EuclideanSpace ℝ (Fin 3)

/-- `N` quantum particles: their masses, their potential energy, and a condition on their wave function. -/
structure Particles (N : ℕ) where
  mass : Fin N → ℝ
  potential : (Fin N → Space) → ℝ
  Allowed : ((Fin N → Space) → ℝ) → Prop

def Particles.IsState {N : ℕ} (S : Particles N) (ψ : (Fin N → Space) → ℝ) : Prop :=
  ContDiff ℝ (⊤ : ℕ∞) ψ ∧ HasCompactSupport ψ ∧ S.Allowed ψ ∧ ∫ x, ψ x ^ 2 = 1

noncomputable def kinetic {N : ℕ} (mass : Fin N → ℝ) (ψ : (Fin N → Space) → ℝ)
    (x : Fin N → Space) : ℝ :=
  ∑ i, ∑ k, fderiv ℝ ψ x (Pi.single i (EuclideanSpace.single k 1)) ^ 2 / (2 * mass i)

noncomputable def Particles.energy {N : ℕ} (S : Particles N) (ψ : (Fin N → Space) → ℝ) : ℝ :=
  ∫ x, (kinetic S.mass ψ x + S.potential x * ψ x ^ 2)

noncomputable def Particles.groundEnergy {N : ℕ} (S : Particles N) : ℝ :=
  sInf (S.energy '' {ψ | S.IsState ψ})

/-- The Pauli principle for electrons, of which the first `up` have spin up and the rest spin down. -/
def Pauli {N : ℕ} (up : ℕ) (ψ : (Fin N → Space) → ℝ) : Prop :=
  ∀ i j : Fin N, i ≠ j → (i.val < up ↔ j.val < up) → ∀ x, ψ (x ∘ Equiv.swap i j) = -ψ x

/-- The Coulomb energy of electrons at `x`, among nuclei given as (charge, position). -/
noncomputable def coulomb {N : ℕ} (nuclei : List (ℝ × Space)) (x : Fin N → Space) : ℝ :=
  ∑ i, ((∑ j ∈ Finset.Iio i, 1 / ‖x i - x j‖) - (nuclei.map fun n => n.1 / ‖x i - n.2‖).sum)

/-- The Coulomb repulsion of the nuclei, with each pair counted once. -/
noncomputable def nuclearRepulsion : List (ℝ × Space) → ℝ
  | [] => 0
  | n :: rest => (rest.map fun m => n.1 * m.1 / ‖n.2 - m.2‖).sum + nuclearRepulsion rest

/-- `N` electrons, `up` of them with spin up, among fixed nuclei. -/
noncomputable def molecule (N up : ℕ) (nuclei : List (ℝ × Space)) : Particles N where
  mass _ := 1
  potential x := coulomb nuclei x + nuclearRepulsion nuclei
  Allowed := Pauli up

/-- The same particles, with a further condition on their wave function. -/
def Particles.restrict {N : ℕ} (S : Particles N) (P : ((Fin N → Space) → ℝ) → Prop) : Particles N :=
  { S with Allowed := fun ψ => S.Allowed ψ ∧ P ψ }

/-- The same particles, with `V` added to their potential energy. -/
def Particles.perturb {N : ℕ} (S : Particles N) (V : (Fin N → Space) → ℝ) : Particles N :=
  { S with potential := fun x => S.potential x + V x }

/-- The energy levels, by the min-max principle. They are counted from 0, with multiplicity. -/
noncomputable def Particles.level {N : ℕ} (S : Particles N) (k : ℕ) : ℝ :=
  sInf {E | ∃ ψ : Fin (k + 1) → (Fin N → Space) → ℝ, ∀ c : Fin (k + 1) → ℝ, ∑ a, c a ^ 2 = 1 →
    S.IsState (∑ a, c a • ψ a) ∧ S.energy (∑ a, c a • ψ a) ≤ E}

noncomputable def mean {N : ℕ} (f ψ : (Fin N → Space) → ℝ) : ℝ :=
  ∫ x, f x * ψ x ^ 2

/-- The value of `A` in the ground state, or its least value if there are several: the lower limit of
`A ψ` as the energy of `ψ` tends to the lowest. -/
noncomputable def Particles.groundValue {N : ℕ} (S : Particles N) (A : ((Fin N → Space) → ℝ) → ℝ) : ℝ :=
  sSup {a | ∃ ε > 0, ∀ ψ, S.IsState ψ → S.energy ψ ≤ S.groundEnergy + ε → a ≤ A ψ}

/-- Fock's condition that the spin can't be raised. With `Pauli up`, it makes the total spin exactly `up - N / 2`. -/
def PureSpin {N : ℕ} (up : ℕ) (ψ : (Fin N → Space) → ℝ) : Prop :=
  ∀ j : Fin N, up ≤ j.val → ∀ x, ψ x = ∑ i : Fin N with i.val < up, ψ (x ∘ Equiv.swap i j)

/-- Applying `g` to all the positions at once multiplies `ψ` by `s`. -/
def HasSign {N : ℕ} (g : Space → Space) (s : ℝ) (ψ : (Fin N → Space) → ℝ) : Prop :=
  ∀ x, ψ (g ∘ x) = s * ψ x

noncomputable def rotateAboutZ (θ : ℝ) (r : Space) : Space :=
  !₂[Real.cos θ * r 0 - Real.sin θ * r 1, Real.sin θ * r 0 + Real.cos θ * r 1, r 2]

/-- `ψ` combines only the total orbital angular momenta `m` and `-m` about the z axis. -/
def HasAxialMomentum {N : ℕ} (m : ℕ) (ψ : (Fin N → Space) → ℝ) : Prop :=
  ∀ θ x, ψ (rotateAboutZ θ ∘ x) + ψ (rotateAboutZ (-θ) ∘ x) = 2 * Real.cos (m * θ) * ψ x

noncomputable def nuclei : List (ℝ × Space) :=
  [(7, !₂[0, 0, -0.4]), (2, !₂[0, 0, 1.4])]

noncomputable def states : Particles 7 :=
  (molecule 7 5 nuclei).restrict fun ψ =>
    PureSpin 5 ψ ∧
    HasAxialMomentum 0 ψ ∧
    HasSign (fun r => !₂[r 0, -r 1, r 2]) 1 ψ

noncomputable def quantity : ℝ :=
  states.level 3

def Claim (bound : ℝ) : Prop :=
  bound ≤ quantity
```

No numerical facts are assumed, so `Facts` below is just `True`.

## Proof

Comments that start with `-->` or `/->` are Lean's own output: what is new in the first goal and its hypotheses before the next tactic, apart from very long entries. In them, … is a subterm that hasn't changed since that goal or hypothesis was last shown.

```lean
noncomputable section
open Filter Topology
abbrev X := Fin 7 → Space
instance : (volume : Measure X).IsAddHaarMeasure := Measure.pi.isAddHaarMeasure _
def ee (i : Fin 7) (k : Fin 3) : X := Pi.single i (EuclideanSpace.single k 1)
structure G (f : X → ℝ) : Prop where
 d : ContDiff ℝ (⊤:ℕ∞) f
 c : HasCompactSupport f
variable {f : X → ℝ}
lemma G.i (h : G f) {w : X → ℝ} (c : Continuous w) : Integrable fun x => w x*f x^2 :=
 by
  have a : HasCompactSupport fun x=>f x^2 := h.c.comp_left (g:=fun t:ℝ=>t^2) (by simp)
  have b : Continuous fun x=>w x*f x^2 := c.mul (h.d.continuous.pow 2)
  exact b.integrable_of_hasCompactSupport a.mul_left
lemma G.s (h : G f) : Integrable fun x => f x^2 := by simpa using h.i (w:=fun _=>1) continuous_const
lemma G.D (h : G f) (v : X) : G fun x => fderiv ℝ f x v :=
 ⟨(h.d.fderiv_right (by simp)).clm_apply contDiff_const,h.c.fderiv_apply ℝ v⟩
def B (f w : X → ℝ) (b : ℝ) := Integrable (fun x => w x*f x^2) ∧ ∫ x, w x*f x^2 ≤ b
lemma B.add {u v a b} (h : B f u a) (g : B f v b) : B f (fun x=>u x+v x) (a+b) := by
 simp only [B,add_mul]
 exact ⟨h.1.add g.1,by rw [integral_add h.1 g.1]; exact add_le_add h.2 g.2⟩
lemma Bs {I} (s : Finset I) {u : I → X → ℝ} {a : I → ℝ} (h : ∀ i∈s, B f (u i) (a i)) : B f (fun x=>∑ i∈s,u i x) (∑ i∈s,a i) := by
 simp only [B,Finset.sum_mul]
 --> ⊢ Integrable (fun x => ∑ i ∈ s, u i x * f x ^ 2) volume ∧ ∫ (x : X), ∑ i ∈ s, u i x * f x ^ 2 ≤ ∑ i ∈ s, a i
 exact ⟨integrable_finset_sum _ fun i m=>(h i m).1,by rw [integral_finset_sum _ fun i m=>(h i m).1]; /-> ⊢ ∑ i ∈ s, ∫ (a : X), u i a * f a ^ 2 ≤ ∑ i ∈ s, a i -/ exact Finset.sum_le_sum fun i m=>(h i m).2⟩
lemma B.mul {u a} (h : B f u a) (c : ℝ) (p : 0≤c) : B f (fun x=>c*u x) (c*a) := by
 simp only [B,mul_assoc,integral_const_mul]
 exact ⟨h.1.const_mul c,mul_le_mul_of_nonneg_left h.2 p⟩
lemma ibp (h : G f) {F : X → ℝ} (d : ContDiff ℝ 1 F) (v : X) : B f (fun x=>fderiv ℝ F x v-F x^2) (∫ x,fderiv ℝ f x v^2) := …  -- left out, as it's proved elsewhere
def T (f : X → ℝ) (i : Fin 7) := ∑ k,∫ x,fderiv ℝ f x (ee i k)^2
def L (a k r : ℝ) := 2*a*k/(1+k*r)+(a*k+a^2)/(1+k*r)^2
lemma reg (h : G f) (i) (y : X → Space) (d : ContDiff ℝ 1 y)
 (hy : ∀ x (t:ℝ) j,y (x+t•ee i j)=y x+t•EuclideanSpace.single j 1)
 (a k e : ℝ) (ha : 0<a) (hk : 0≤k) (he : 0<e) :
 ∫ x,(2*a*(‖y x‖/(‖y x‖^2+e)))*f x^2 ≤ T f i+∫ x,L a k ‖y x‖*f x^2 := by
 let s := fun x=>√(‖y x‖^2+e)
 have sp x : 0<s x := by positivity
 have sd : ContDiff ℝ 1 s := ((d.norm_sq ℝ).add contDiff_const).sqrt fun x=>by positivity
 let F := fun j x=>a*y x j/(s x*(1+k*s x))
 have fd j : ContDiff ℝ 1 (F j) := ContDiff.div (contDiff_const.mul (contDiff_euclidean.1 d j)) (by fun_prop) fun x=>by positivity
 have E j x : fderiv ℝ (F j) x (ee i j)-F j x^2=a/(s x*(1+k*s x))-y x j^2*((a*(1+2*k*s x)/s x+a^2)/(s x*(1+k*s x))^2) := by
  have p := (((((hasDerivAt_id' (0:ℝ)).smul_const (EuclideanSpace.single j (1:ℝ))).const_add (y x)).norm_sq).add_const e).sqrt (by positivity)
  --> p : HasDerivAt (fun y_1 => √(‖y x + y_1 • EuclideanSpace.single j 1‖ ^ 2 + e)) (2 * inner ℝ (y x + 0 • EuclideanSpace.single j 1) (1 • EuclideanSpace.single j 1) / (2 * √(‖y x + 0 • EuclideanSpace.single j 1‖ ^ 2 + e))) 0
  have q := (((hasDerivAt_id' (0:ℝ)).const_add (y x j)).const_mul a).fun_div (p.fun_mul ((p.const_mul k).const_add 1)) (by positivity)
  rw [←((fd j).differentiable (by simp) x).lineDeriv_eq_fderiv,lineDeriv]
  --> ⊢ deriv (fun t => F j (x + t • ee i j)) 0 - F j x ^ 2 = …
  have q := q.deriv
  simp [EuclideanSpace.inner_single_right] at q
  simp [F,s,hy]
  rw [q]
  have := sp x
  --> this : 0 < s x  ⊢ (long)
  dsimp only [s] at this
  --> this : 0 < √(‖y x‖ ^ 2 + e)  ⊢ (long)
  generalize √(‖y x‖^2+e)=z at this ⊢
  --> z : ℝ;  this : 0 < z
  --> ⊢ (a * (z * (1 + k * z)) - a * (y x).ofLp j * (2 * (y x).ofLp j / (2 * z) * (1 + k * z) + z * (k * (2 * (y x).ofLp j / (2 * z))))) / (z * (1 + k * z)) ^ 2 - (a * (y x).ofLp j / (z * (1 + k * z))) ^ 2 = a / (z * (1 + k * z)) - (y x).ofLp j ^ 2 * ((a * (1 + 2 * k * z) / z + a ^ 2) / (z * (1 + k * z)) ^ 2)
  field_simp
  --> ⊢ z ^ 2 * (1 + z * k) - (y x).ofLp j ^ 2 * (1 + z * k + z * k) - a * z * (y x).ofLp j ^ 2 = z ^ 2 * (1 + z * k) - (y x).ofLp j ^ 2 * (1 + z * k * 2 + a * z)
  ring
 have c := d.continuous
 --> c : Continuous y
 have l : B f (fun x=>L a k ‖y x‖) _ := ⟨h.i (by unfold L; fun_prop (disch:=intros;positivity)),le_rfl⟩
 --> l : B f (fun x => L a k ‖y x‖) (∫ (x : X), (fun x => L a k ‖y x‖) x * f x ^ 2)
 have b := (Bs Finset.univ fun j _=>ibp h (fd j) (ee i j)).add l
 --> b : B f (fun x => ∑ i_1, ((fderiv ℝ (F i_1) x) (ee i i_1) - F i_1 x ^ 2) + L a k ‖y x‖) ((∑ i_1, ∫ (x : X), (fderiv ℝ f x) (ee i i_1) ^ 2) + ∫ (x : X), (fun x => L a k ‖y x‖) x * f x ^ 2)
 refine le_trans (integral_mono (h.i (by fun_prop (disch:=intros;positivity))) b.1 fun x=>?_) b.2
 --> x : X
 --> ⊢ … ≤ (fun x => ∑ i_1, ((fderiv ℝ (F i_1) x) (ee i i_1) - F i_1 x ^ 2) + L a k ‖y x‖) x * f x ^ 2
 refine mul_le_mul_of_nonneg_right ?_ (sq_nonneg _)
 --> ⊢ 2 * a * (‖y x‖ / (‖y x‖ ^ 2 + e)) ≤ …
 simp only [E]
 --> ⊢ 2 * a * (‖y x‖ / (‖y x‖ ^ 2 + e)) ≤ ∑ x_1, (a / (s x * (1 + k * s x)) - (y x).ofLp x_1 ^ 2 * ((a * (1 + 2 * k * s x) / s x + a ^ 2) / (s x * (1 + k * s x)) ^ 2)) + L a k ‖y x‖
 rw [Finset.sum_sub_distrib,←Finset.sum_mul,←EuclideanSpace.real_norm_sq_eq,Fin.sum_univ_three]
 --> ⊢ 2 * a * (‖y x‖ / (‖y x‖ ^ 2 + e)) ≤ a / (s x * (1 + k * s x)) + a / (s x * (1 + k * s x)) + a / (s x * (1 + k * s x)) - ‖y x‖ ^ 2 * … + L a k ‖y x‖
 have q : s x^2=‖y x‖^2+e := Real.sq_sqrt (by positivity)
 have p := sp x
 --> p : 0 < s x
 rw [←q]
 --> ⊢ 2 * a * (‖y x‖ / s x ^ 2) ≤ …
 generalize s x=z at p q ⊢
 --> z : ℝ;  p : 0 < z;  q : z ^ 2 = ‖y x‖ ^ 2 + e
 --> ⊢ 2 * a * (‖y x‖ / z ^ 2) ≤ a / (z * (1 + k * z)) + a / (z * (1 + k * z)) + a / (z * (1 + k * z)) - ‖y x‖ ^ 2 * ((a * (1 + 2 * k * z) / z + a ^ 2) / (z * (1 + k * z)) ^ 2) + L a k ‖y x‖
 have r : ‖y x‖≤z := by nlinarith
 calc
  _ ≤ 2*a*(z/z^2) := by gcongr
  _ = a/(z*(1+k*z))+a/(z*(1+k*z))+a/(z*(1+k*z))-z^2*((a*(1+2*k*z)/z+a^2)/(z*(1+k*z))^2)+L a k z := by unfold L; field_simp; /-> ⊢ 2 * (1 + z * k) ^ 2 = (1 + z * k) * (1 + 1 + 1) - (1 + 2 * z * k + a * z) + z * (2 * k * (1 + z * k) + (k + a)) -/ ring
  _ ≤ _ := by unfold L; /-> ⊢ … + (2 * a * k / (1 + k * z) + (a * k + a ^ 2) / (1 + k * z) ^ 2) ≤ … + (2 * a * k / (1 + k * ‖y x‖) + (a * k + a ^ 2) / (1 + k * ‖y x‖) ^ 2) -/ gcongr
lemma fat {u : ℕ → X → ℝ} {b} (i : ∀ n,Integrable (u n)) (p : ∀ n x,0≤u n x) (t : ∀ x,Tendsto (u · x) atTop (𝓝 (f x))) (l : ∀ n,∫ x,u n x≤b) : Integrable f ∧ ∫ x,f x≤b := by
 have m := aestronglyMeasurable_of_tendsto_ae atTop (fun n=>(i n).1) (.of_forall t)
 --> m : AEStronglyMeasurable f volume
 have q : 0≤ᵐ[volume] f := .of_forall fun x=>ge_of_tendsto' (t x) (p · x)
 have k : ∫⁻ x,ENNReal.ofReal (f x)≤ENNReal.ofReal b := by
  rw [←lintegral_congr fun x=>(ENNReal.tendsto_ofReal (t x)).liminf_eq]
  --> ⊢ ∫⁻ (a : X), liminf (fun a_1 => ENNReal.ofReal (u a_1 a)) atTop ≤ ENNReal.ofReal b
  refine (lintegral_liminf_le' fun n=>(i n).aemeasurable.ennreal_ofReal).trans (liminf_le_of_frequently_le' (.of_forall fun n=>?_))
  --> n : ℕ  ⊢ ∫⁻ (a : X), ENNReal.ofReal (u n a) ∂volume ≤ ENNReal.ofReal b
  rw [←ofReal_integral_eq_lintegral_ofReal (i n) (.of_forall (p n))]
  --> ⊢ ENNReal.ofReal (∫ (x : X), u n x ∂volume) ≤ ENNReal.ofReal b
  exact ENNReal.ofReal_le_ofReal (l n)
 refine ⟨⟨m,(hasFiniteIntegral_iff_ofReal q).2 (k.trans_lt (by simp))⟩,?_⟩
 --> ⊢ ∫ (x : X), f x ≤ b
 rw [integral_eq_lintegral_of_nonneg_ae q m]
 --> ⊢ (∫⁻ (a : X), ENNReal.ofReal (f a)).toReal ≤ b
 exact ENNReal.toReal_le_of_le_ofReal ((integral_nonneg (p 0)).trans (l 0)) k
lemma rad (h : G f) (i) (y : X → Space) (d : ContDiff ℝ 1 y)
 (hy : ∀ x (t:ℝ) j,y (x+t•ee i j)=y x+t•EuclideanSpace.single j 1)
 (a k : ℝ) (ha : 0<a) (hk : 0≤k) : B f (fun x=>1/‖y x‖) ((2*a)⁻¹*(T f i+∫ x,L a k ‖y x‖*f x^2)) := by
 have c := d.continuous
 --> c : Continuous y
 have b : B f (fun x=>2*a*(1/‖y x‖)) (T f i+∫ x,L a k ‖y x‖*f x^2) := by
  refine fat (fun n=>?_) (fun n x=>?_) (fun x=>?_) fun n=>reg h i y d hy a k (1/(n+1)) ha hk (by positivity)
  --> n : ℕ  ⊢ Integrable (fun x => 2 * a * (‖y x‖ / (‖y x‖ ^ 2 + 1 / (↑n + 1))) * f x ^ 2) volume
  · exact h.i (by fun_prop (disch:=intros;/-> x✝ : X  ⊢ ‖y x✝‖ ^ 2 + 1 / (↑n + 1) ≠ 0 -/ positivity))
  --> n : ℕ;  x : X  ⊢ 0 ≤ 2 * a * (‖y x‖ / (‖y x‖ ^ 2 + 1 / (↑n + 1))) * f x ^ 2
  · positivity
  --> x : X
  --> ⊢ Tendsto (fun x_1 => 2 * a * (‖y x‖ / (‖y x‖ ^ 2 + 1 / (↑x_1 + 1))) * f x ^ 2) atTop (𝓝 ((fun x => 2 * a * (1 / ‖y x‖)) x * f x ^ 2))
  by_cases z : ‖y x‖=0
  --> z : ‖y x‖ = 0
  · simp [z]
  --> z : ¬‖y x‖ = 0
  refine (Tendsto.const_mul _ ?_).mul_const _
  --> ⊢ Tendsto (fun x_1 => ‖y x‖ / (‖y x‖ ^ 2 + 1 / (↑x_1 + 1))) atTop (𝓝 (1 / ‖y x‖))
  rw [show 1/‖y x‖=‖y x‖/(‖y x‖^2+0) by rw [add_zero]; /-> ⊢ 1 / ‖y x‖ = ‖y x‖ / ‖y x‖ ^ 2 -/ field_simp]
  --> ⊢ Tendsto (fun x_1 => ‖y x‖ / (‖y x‖ ^ 2 + 1 / (↑x_1 + 1))) atTop (𝓝 (‖y x‖ / (‖y x‖ ^ 2 + 0)))
  exact tendsto_const_nhds.div (tendsto_one_div_add_atTop_nhds_zero_nat.const_add _) (by positivity)
 simpa only [inv_mul_cancel_left₀ (show 2*a≠0 by positivity)] using b.mul (2*a)⁻¹ (by positivity)
def K (f : X → ℝ) := ∑ i,T f i
def Re (x : X) := ∑ i,∑ j∈Finset.Iio i,1/‖x i-x j‖
def At (p : Space) (x : X) := ∑ i,1/‖x i-p‖
def pa : Space := !₂[0,0,-0.4]
def pb : Space := !₂[0,0,1.4]
lemma att (h : G f) (p) (a k : ℝ) (ha : 0<a) (hk : 0≤k) : B f (At p) (∑ i,(2*a)⁻¹*(T f i+∫ x,L a k ‖x i-p‖*f x^2)) :=
 Bs _ fun i _=>rad h i (fun x=>x i-p) (by fun_prop) (by intros;simp [ee];abel) a k ha hk
lemma rep (h : G f) : B f Re (∑ i,∑ j∈Finset.Iio i,(2*0.0001)⁻¹*(T f i+∫ x,L 0.0001 0 ‖x i-x j‖*f x^2)) :=
 Bs _ fun i _=>Bs _ fun j m=>rad h i (fun x=>x i-x j) (by fun_prop) (by intros;simp [ee,(Finset.mem_Iio.1 m).ne];abel) _ _ (by norm_num) le_rfl
lemma ki (h : G f) : Integrable (kinetic (fun _=>1) f) ∧ ∫ x,kinetic (fun _=>1) f x=K f/2 := by
 have a i k := (h.D (ee i k)).s.div_const (2*1)
 --> a : ∀ (i : Fin 7) (k : Fin 3), Integrable (fun x => (fderiv ℝ f x) (ee i k) ^ 2 / (2 * 1)) volume
 have b i := integrable_finset_sum Finset.univ fun k _=>a i k
 --> b : ∀ (i : Fin 7), Integrable (fun a => ∑ i_1, (fderiv ℝ f a) (ee i i_1) ^ 2 / (2 * 1)) volume
 refine ⟨integrable_finset_sum _ fun i _=>b i,(integral_finset_sum _ fun i _=>b i).trans ?_⟩
 --> ⊢ ∑ i, ∫ (a : X), ∑ i_1, (fderiv ℝ f a) (ee i i_1) ^ 2 / (2 * 1) = K f / 2
 simp only [fun i=>integral_finset_sum Finset.univ fun k _=>a i k]
 --> ⊢ ∑ x, ∑ i, ∫ (a : X), (fderiv ℝ f a) (ee x i) ^ 2 / (2 * 1) = K f / 2
 simp [K,T,integral_div,Finset.sum_div]
lemma en (s : states.IsState f) : states.energy f=K f/2+(∫ x,Re x*f x^2)-7*(∫ x,At pa x*f x^2)-2*(∫ x,At pb x*f x^2)+70/9 := by
 have h : G f := ⟨s.1,s.2.1⟩
 have a p := (att h p 1 0 one_pos le_rfl).1
 --> a : ∀ (p : Space), Integrable (fun x => At p x * f x ^ 2) volume
 have b := (ki h).1.add (rep h).1
 --> b : Integrable (kinetic (fun x => 1) f + fun x => Re x * f x ^ 2) volume
 have c := b.sub ((a pa).const_mul 7)
 --> c : Integrable ((kinetic (fun x => 1) f + fun x => Re x * f x ^ 2) - fun x => 7 * (At pa x * f x ^ 2)) volume
 have n : nuclearRepulsion nuclei=70/9 := by
  norm_num [Matrix.cons_val_two,nuclearRepulsion,nuclei,EuclideanSpace.norm_eq,Fin.sum_univ_succ]
 have e := integral_add' (c.sub ((a pb).const_mul 2)) (h.s.const_mul (70/9))
 --> e : ∫ (a : Fin 7 → Space), ((((kinetic (fun x => 1) f + fun x => Re x * f x ^ 2) - fun x => 7 * (At pa x * f x ^ 2)) - fun x => 2 * (At pb x * f x ^ 2)) + fun x => 70 / 9 * f x ^ 2) a = (∫ (a : Fin 7 → Space), (((kinetic (fun x => 1) f + fun x => Re x * f x ^ 2) - fun x => 7 * (At pa x * f x ^ 2)) - fun x => 2 * (At pb x * f x ^ 2)) a) + ∫ (a : Fin 7 → Space), 70 / 9 * f a ^ 2
 rw [integral_sub' c ((a pb).const_mul 2),integral_sub' b ((a pa).const_mul 7),integral_add' (ki h).1 (rep h).1] at e
 --> e : … = ((((∫ (a : Fin 7 → Space), kinetic (fun x => 1) f a) + ∫ (a : Fin 7 → Space), Re a * f a ^ 2) - ∫ (a : Fin 7 → Space), 7 * (At pa a * f a ^ 2)) - ∫ (a : Fin 7 → Space), 2 * (At pb a * f a ^ 2)) + …
 simp only [integral_const_mul,(ki h).2,s.2.2.2,mul_one] at e
 --> e : … = (((K f / 2 + …) - 7 * ∫ (a : Fin 7 → Space), At pa a * f a ^ 2) - 2 * ∫ (a : Fin 7 → Space), At pb a * f a ^ 2) + 70 / 9
 rw [←e,Particles.energy]
 --> ⊢ ∫ (x : Fin 7 → Space), kinetic states.mass f x + states.potential x * f x ^ 2 = ∫ (a : Fin 7 → Space), ((((kinetic (fun x => 1) f + fun x => Re x * f x ^ 2) - fun x => 7 * (At pa x * f x ^ 2)) - fun x => 2 * (At pb x * f x ^ 2)) + fun x => 70 / 9 * f x ^ 2) a
 congr 1; ext x
 --> x : Fin 7 → Space
 --> ⊢ kinetic states.mass f x + states.potential x * f x ^ 2 = ((((kinetic (fun x => 1) f + fun x => Re x * f x ^ 2) - fun x => 7 * (At pa x * f x ^ 2)) - fun x => 2 * (At pb x * f x ^ 2)) + fun x => 70 / 9 * f x ^ 2) x
 simp only [states,Particles.restrict,molecule,n]
 --> ⊢ kinetic (fun x => 1) f x + (coulomb nuclei x + 70 / 9) * f x ^ 2 = …
 simp [coulomb,nuclei,Re,At,pa,pb,Fin.sum_univ_seven]
 ring
lemma io (i : Fin 7) (g : Fin 7 → ℝ) : ∑ j∈Finset.Iio i,g j=∑ j,if j < i then g j else 0 := by
 rw [←Finset.sum_filter];congr 1;ext;simp
lemma pair (r s d : ℝ) (a : 0≤r) (b : 0 ≤ s) (c : 0<d) (l : d≤r+s) : 7/108*(L 9 1 r+L 9 1 s)≤1/d+8.371 := by
 have p : L 9 1 r+L 9 1 s≤108+L 9 1 (r+s) := by
  unfold L; field_simp; apply le_of_sub_nonneg; ring_nf; /-> ⊢ 0 ≤ r * s * 576 + r * s ^ 2 * 1170 + r * s ^ 3 * 792 + r * s ^ 4 * 198 + r ^ 2 * s * 1170 + r ^ 2 * s ^ 2 * 1800 + r ^ 2 * s ^ 3 * 828 + r ^ 2 * s ^ 4 * 108 + r ^ 3 * s * 792 + r ^ 3 * s ^ 2 * 828 + r ^ 3 * s ^ 3 * 216 + r ^ 4 * s * 198 + r ^ 4 * s ^ 2 * 108 -/ positivity
 have q : L 9 1 (r+s)≤L 9 1 d := by unfold L;/-> ⊢ 2 * 9 * 1 / (1 + 1 * (r + s)) + (9 * 1 + 9 ^ 2) / (1 + 1 * (r + s)) ^ 2 ≤ 2 * 9 * 1 / (1 + 1 * d) + (9 * 1 + 9 ^ 2) / (1 + 1 * d) ^ 2 -/ gcongr
 have : 7/108*L 9 1 d≤1/d+1371/1000 := by
  unfold L;field_simp
  --> ⊢ 7 * 9 * d * (2 * (1 + d) + (1 + 9)) * 1000 ≤ 108 * (1 + d) ^ 2 * (1000 + d * 1371)
  nlinarith [mul_nonneg c.le (sq_nonneg (d-0.504)),sq_nonneg (d-0.504)]
 linarith
lemma low (s : states.IsState f) : -231.02≤ states.energy f := by
 have h : G f := ⟨s.1,s.2.1⟩
 have a := (att h pa 9 1 (by norm_num) (by norm_num)).2
 --> a : ∫ (x : X), At pa x * f x ^ 2 ≤ ∑ i, (2 * 9)⁻¹ * (T f i + ∫ (x : X), L 9 1 ‖x i - pa‖ * f x ^ 2)
 have b := (att h pb 9 0 (by norm_num) le_rfl).2
 --> b : ∫ (x : X), At pb x * f x ^ 2 ≤ ∑ i, (2 * 9)⁻¹ * (T f i + ∫ (x : X), L 9 0 ‖x i - pb‖ * f x ^ 2)
 simp [L,integral_const_mul,s.2.2.2] at b
 --> b : ∫ (x : X), At pb x * f x ^ 2 ≤ ∑ x, 9⁻¹ * 2⁻¹ * (T f x + 9 ^ 2)
 have z (i j : Fin 7) : ∀ᵐ x:X,j < i → x i-x j≠0 := by
  by_cases l : j < i
  swap; /-> l : ¬j < i -/ simp [l]
  --> l : j < i
  have := Measure.addHaar_submodule (volume:Measure X) (LinearMap.ker ((LinearMap.proj i:X→ₗ[ℝ]Space)-LinearMap.proj j)) (fun e=>by
   --> e : (LinearMap.proj i - LinearMap.proj j).ker = ⊤  ⊢ False
   have := Submodule.eq_top_iff'.1 e (ee i 0)
   --> this : ee i 0 ∈ (LinearMap.proj i - LinearMap.proj j).ker
   simp [ee,l.ne] at this)
  --> this : volume ↑(LinearMap.proj i - LinearMap.proj j).ker = 0
  exact (measure_eq_zero_iff_ae_notMem.1 this).mono fun x p _=>p
 have I i := h.i (w:=fun x=>L 9 1 ‖x i-pa‖) (by unfold L;/-> i : Fin 7  ⊢ Continuous fun x => 2 * 9 * 1 / (1 + 1 * ‖x i - pa‖) + (9 * 1 + 9 ^ 2) / (1 + 1 * ‖x i - pa‖) ^ 2 -/ fun_prop (disch:=intros;positivity))
 --> I : ∀ (i : Fin 7), Integrable (fun x => L 9 1 ‖x i - pa‖ * f x ^ 2) volume
 have J := h.s.const_mul (21*8.371)
 --> J : Integrable (fun x => 21 * 8.371 * f x ^ 2) volume
 have m := integral_mono_ae ((integrable_finset_sum Finset.univ fun i _=>I i).const_mul (7/18)) ((rep h).1.add J) (by
  --> ⊢ (fun x => 7 / 18 * ∑ i, L 9 1 ‖x i - pa‖ * f x ^ 2) ≤ᵐ[volume] (fun x => Re x * f x ^ 2) + fun x => 21 * 8.371 * f x ^ 2
  filter_upwards [ae_all_iff.2 fun i=>ae_all_iff.2 (z i)] with x p
  --> x : X;  p : ∀ (i i_1 : Fin 7), i_1 < i → x i - x i_1 ≠ 0
  --> ⊢ 7 / 18 * ∑ i, L 9 1 ‖x i - pa‖ * f x ^ 2 ≤ ((fun x => Re x * f x ^ 2) + fun x => 21 * 8.371 * f x ^ 2) x
  have q := Finset.sum_le_sum (s:=.univ) fun i _=>Finset.sum_le_sum fun j m=>pair ‖x i-pa‖ ‖x j-pa‖ _ (norm_nonneg _) (norm_nonneg _) (norm_pos_iff.2 (p i j (Finset.mem_Iio.1 m))) (by simpa only [dist_eq_norm] using dist_triangle_right (x i) (x j) pa)
  --> q : ∑ i, ∑ i_1 < i, 7 / 108 * (L 9 1 ‖x i - pa‖ + L 9 1 ‖x i_1 - pa‖) ≤ ∑ i, ∑ i_1 < i, (1 / ‖x i - x i_1‖ + 8.371)
  simp only [Pi.add_apply,←Finset.sum_mul,←mul_assoc,←add_mul]
  --> ⊢ (7 / 18 * ∑ i, L 9 1 ‖x i - pa‖) * f x ^ 2 ≤ (Re x + 21 * 8.371) * f x ^ 2
  refine mul_le_mul_of_nonneg_right ?_ (sq_nonneg _)
  --> ⊢ 7 / 18 * ∑ i, L 9 1 ‖x i - pa‖ ≤ Re x + 21 * 8.371
  simp only [Re,io,Fin.sum_univ_seven,Fin.reduceLT,if_true,if_false] at q ⊢
  linarith)
 --> m : ∫ (x : X), 7 / 18 * ∑ i, L 9 1 ‖x i - pa‖ * f x ^ 2 ≤ ∫ (x : X), ((fun x => Re x * f x ^ 2) + fun x => 21 * 8.371 * f x ^ 2) x
 rw [integral_add' (rep h).1 J,integral_const_mul,integral_const_mul,integral_finset_sum _ fun i _=>I i,s.2.2.2] at m
 --> m : 7 / 18 * ∑ i, ∫ (a : X), L 9 1 ‖a i - pa‖ * f a ^ 2 ≤ (∫ (a : X), Re a * f a ^ 2) + 21 * 8.371 * 1
 rw [en s,K]
 --> ⊢ -231.02 ≤ ((((∑ i, T f i) / 2 + ∫ (x : X), Re x * f x ^ 2) - 7 * ∫ (x : X), At pa x * f x ^ 2) - 2 * ∫ (x : X), At pb x * f x ^ 2) + 70 / 9
 simp only [Fin.sum_univ_seven] at a b m ⊢
 --> b : ∫ (x : X), At pb x * f x ^ 2 ≤ 9⁻¹ * 2⁻¹ * (T f 0 + 9 ^ 2) + 9⁻¹ * 2⁻¹ * (T f 1 + 9 ^ 2) + 9⁻¹ * 2⁻¹ * (T f 2 + 9 ^ 2) + 9⁻¹ * 2⁻¹ * (T f 3 + 9 ^ 2) + 9⁻¹ * 2⁻¹ * (T f 4 + 9 ^ 2) + 9⁻¹ * 2⁻¹ * (T f 5 + 9 ^ 2) + 9⁻¹ * 2⁻¹ * (T f 6 + 9 ^ 2)
 --> m : 7 / 18 * (((((((∫ (a : X), L 9 1 ‖a 0 - pa‖ * f a ^ 2) + ∫ (a : X), L 9 1 ‖a 1 - pa‖ * f a ^ 2) + ∫ (a : X), L 9 1 ‖a 2 - pa‖ * f a ^ 2) + ∫ (a : X), L 9 1 ‖a 3 - pa‖ * f a ^ 2) + ∫ (a : X), L 9 1 ‖a 4 - pa‖ * f a ^ 2) + ∫ (a : X), L 9 1 ‖a 5 - pa‖ * f a ^ 2) + ∫ (a : X), L 9 1 ‖a 6 - pa‖ * f a ^ 2) ≤ …
 --> ⊢ -231.02 ≤ ((((T f 0 + T f 1 + T f 2 + T f 3 + T f 4 + T f 5 + T f 6) / 2 + ∫ (x : X), Re x * f x ^ 2) - 7 * ∫ (x : X), At pa x * f x ^ 2) - 2 * ∫ (x : X), At pb x * f x ^ 2) + 70 / 9
 linarith
lemma upp (s : states.IsState f) (k : ∀ i,T f i≤1e-9) : states.energy f≤7.78 := by
 have r := (rep ⟨s.1,s.2.1⟩).2
 --> r : ∫ (x : X), Re x * f x ^ 2 ≤ ∑ i, ∑ j < i, (2 * 1e-4)⁻¹ * (T f i + ∫ (x : X), L 1e-4 0 ‖x i - x j‖ * f x ^ 2)
 simp [L,integral_const_mul,s.2.2.2,Fin.sum_univ_seven] at r
 --> r : ∫ (x : X), Re x * f x ^ 2 ≤ 1e-4⁻¹ * 2⁻¹ * (T f 1 + 1e-4 ^ 2) + 2 * (1e-4⁻¹ * 2⁻¹ * (T f 2 + 1e-4 ^ 2)) + 3 * (1e-4⁻¹ * 2⁻¹ * (T f 3 + 1e-4 ^ 2)) + 4 * (1e-4⁻¹ * 2⁻¹ * (T f 4 + 1e-4 ^ 2)) + 5 * (1e-4⁻¹ * 2⁻¹ * (T f 5 + 1e-4 ^ 2)) + 6 * (1e-4⁻¹ * 2⁻¹ * (T f 6 + 1e-4 ^ 2))
 have a p : 0≤∫ x,At p x*f x^2 := integral_nonneg fun x=>by unfold At;/-> p : Space;  x : X  ⊢ 0 x ≤ (∑ i, 1 / ‖x i - p‖) * f x ^ 2 -/ positivity
 rw [en s,K,Fin.sum_univ_seven]
 --> ⊢ ((((T f 0 + T f 1 + T f 2 + T f 3 + T f 4 + T f 5 + T f 6) / 2 + ∫ (x : X), Re x * f x ^ 2) - 7 * ∫ (x : X), At pa x * f x ^ 2) - 2 * ∫ (x : X), At pb x * f x ^ 2) + 70 / 9 ≤ 7.78
 norm_num at r
 --> r : ∫ (x : X), Re x * f x ^ 2 ≤ 5000 * (T f 1 + 1 / 100000000) + 2 * (5000 * (T f 2 + 1 / 100000000)) + 3 * (5000 * (T f 3 + 1 / 100000000)) + 4 * (5000 * (T f 4 + 1 / 100000000)) + 5 * (5000 * (T f 5 + 1 / 100000000)) + 6 * (5000 * (T f 6 + 1 / 100000000))
 linarith [a pa,a pb,k 0,k 1,k 2,k 3,k 4,k 5,k 6]
def Q (x : X) := ∑ i,‖x i‖^2
def V (a b c d e : ℝ) := (a-b)*(a-c)*(a-d)*(a-e)*(b-c)*(b-d)*(b-e)*(c-d)*(c-e)*(d-e)
def P (x : X) := V (x 0 2) (x 1 2) (x 2 2) (x 3 2) (x 4 2)*(x 5 2-x 6 2)
set_option maxHeartbeats 4000000 in
lemma al (g : ℝ → ℝ) : states.Allowed fun x=>P x*g (Q x) := by
 have a (x:X) (i j) : Q (x∘Equiv.swap i j)=Q x := Equiv.sum_comp _ fun i=>‖x i‖^2
 have b t (x:X) : Q (rotateAboutZ t∘x)=Q x := Finset.sum_congr rfl fun i _=>by
  --> t : ℝ;  x : X;  i : Fin 7;  x✝ : i ∈ Finset.univ  ⊢ ‖(rotateAboutZ t ∘ x) i‖ ^ 2 = ‖x i‖ ^ 2
  simp [EuclideanSpace.real_norm_sq_eq,Fin.sum_univ_three,rotateAboutZ]
  --> ⊢ (Real.cos t * (x i).ofLp 0 - Real.sin t * (x i).ofLp 1) ^ 2 + (Real.sin t * (x i).ofLp 0 + Real.cos t * (x i).ofLp 1) ^ 2 = (x i).ofLp 0 ^ 2 + (x i).ofLp 1 ^ 2
  linear_combination (x i 0^2+x i 1^2)*Real.sin_sq_add_cos_sq t
 refine ⟨fun i j n m x=>?_,fun j m x=>?_,fun t x=>?_,fun x=>?_⟩
 --> i j : Fin 7;  n : i ≠ j;  m : ↑i < 5 ↔ ↑j < 5;  x : Fin 7 → Space
 --> ⊢ (fun x => P x * g (Q x)) (x ∘ ⇑(Equiv.swap i j)) = -(fun x => P x * g (Q x)) x
 · simp only [a,←neg_mul];congr 1
   --> ⊢ P (x ∘ ⇑(Equiv.swap i j)) = -P x
   fin_cases i <;> fin_cases j <;> simp at n m <;> simp [P,Equiv.swap_apply_def] <;> unfold V <;> ring
 --> j : Fin 7;  m : 5 ≤ ↑j;  x : Fin 7 → Space
 --> ⊢ (fun x => P x * g (Q x)) x = ∑ i with ↑i < 5, (fun x => P x * g (Q x)) (x ∘ ⇑(Equiv.swap i j))
 · simp only [a,←Finset.sum_mul];congr 1
   --> ⊢ P x = ∑ i with ↑i < 5, P (x ∘ ⇑(Equiv.swap i j))
   fin_cases j <;> simp at m <;> simp [Finset.sum_filter,Fin.sum_univ_seven,P,Equiv.swap_apply_def] <;> unfold V <;> ring
 --> t : ℝ;  x : Fin 7 → Space
 --> ⊢ (fun x => P x * g (Q x)) (rotateAboutZ t ∘ x) + (fun x => P x * g (Q x)) (rotateAboutZ (-t) ∘ x) = 2 * Real.cos (↑0 * t) * (fun x => P x * g (Q x)) x
 · simp only [b];simp [P,rotateAboutZ];/-> ⊢ V ((x 0).ofLp 2) ((x 1).ofLp 2) ((x 2).ofLp 2) ((x 3).ofLp 2) ((x 4).ofLp 2) * ((x 5).ofLp 2 - (x 6).ofLp 2) * g (Q x) + V ((x 0).ofLp 2) ((x 1).ofLp 2) ((x 2).ofLp 2) ((x 3).ofLp 2) ((x 4).ofLp 2) * ((x 5).ofLp 2 - (x 6).ofLp 2) * g (Q x) = 2 * (V ((x 0).ofLp 2) ((x 1).ofLp 2) ((x 2).ofLp 2) ((x 3).ofLp 2) ((x 4).ofLp 2) * ((x 5).ofLp 2 - (x 6).ofLp 2) * g (Q x)) -/ ring
 --> x : Fin 7 → Space
 --> ⊢ (fun x => P x * g (Q x)) ((fun r => !₂[r.ofLp 0, -r.ofLp 1, r.ofLp 2]) ∘ x) = 1 * (fun x => P x * g (Q x)) x
 · simp [P,Q,EuclideanSpace.real_norm_sq_eq,Fin.sum_univ_three]
def bu : ContDiffBump (31:ℝ) := ⟨1,2,one_pos,one_lt_two⟩
def W (x : X) := P x*bu (Q x)
lemma su {x} (h : W x≠0) : 29<Q x ∧ Q x<33 := by
 have : Q x∈Function.support bu := right_ne_zero_of_mul h
 rw [bu.support_eq,Real.ball_eq_Ioo] at this
 --> this : Q x ∈ Set.Ioo (31 - bu.rOut) (31 + bu.rOut)
 norm_num [bu] at this;/-> this : 29 < Q x ∧ Q x < 33 -/ exact this
lemma gw : G W := by
 constructor
 --> ⊢ ContDiff ℝ (↑⊤) W
 · exact ContDiff.mul (by unfold P V;fun_prop) (bu.contDiff.comp (ContDiff.sum fun i _=>ContDiff.norm_sq ℝ (by fun_prop)))
 --> ⊢ HasCompactSupport W
 refine .of_support_subset_isCompact (isCompact_closedBall 0 6) fun x h=>?_
 --> x : X;  h : x ∈ Function.support W  ⊢ x ∈ Metric.closedBall 0 6
 rw [mem_closedBall_zero_iff,pi_norm_le_iff_of_nonneg (by norm_num)]
 --> ⊢ ∀ (i : Fin 7), ‖x i‖ ≤ 6
 intro i
 --> i : Fin 7
 have : ‖x i‖^2≤Q x := Finset.single_le_sum (fun j _=>sq_nonneg ‖x j‖) (Finset.mem_univ i)
 nlinarith [(su h).2]
lemma wp : 0<∫ x,W x^2 := by
 let x:X := fun i=>!₂[0,0,((i.val%5:ℕ):ℝ)]
 have q : Q x=31 := by norm_num [Q,x,EuclideanSpace.real_norm_sq_eq,Fin.sum_univ_succ]
 have b : bu 31=1 := bu.one_of_mem_closedBall (by simp [bu])
 refine integral_pos_of_integrable_nonneg_nonzero (x:=x) (gw.d.continuous.pow 2) gw.s (fun x=>sq_nonneg _) ?_
 --> ⊢ W x ^ 2 ≠ 0
 simp only [W,q,b];simp [P,x];/-> ⊢ ¬V 0 1 2 3 4 = 0 -/ norm_num [V]
def nn (t:ℝ) := √(t^Module.finrank ℝ X/∫ x,W x^2)
def U (t:ℝ) (x:X) := nn t*W (t•x)
lemma sc {t:ℝ} (p : 0<t) (f:X→ℝ) : ∫ x,(nn t*f (t•x))^2=(∫ x,f x^2)/∫ x,W x^2 := by
 have := wp
 --> this : 0 < ∫ (x : X), W x ^ 2
 simp only [mul_pow,integral_const_mul]
 --> ⊢ nn t ^ 2 * ∫ (a : X), f (t • a) ^ 2 = (∫ (x : X), f x ^ 2) / ∫ (x : X), W x ^ 2
 rw [Measure.integral_comp_smul_of_nonneg volume (fun x=>f x^2) t (hR:=p.le),nn,Real.sq_sqrt (by positivity),smul_eq_mul]
 --> ⊢ (t ^ Module.finrank ℝ X / ∫ (x : X), W x ^ 2) * ((t ^ Module.finrank ℝ X)⁻¹ * ∫ (x : X), f x ^ 2) = …
 field_simp
lemma qs (t:ℝ) (x) : Q (t•x)=t^2*Q x := by simp [Q,norm_smul,mul_pow,Finset.mul_sum]
lemma ps (t:ℝ) (x) : P (t•x)=t^11*P x := by
 simp only [P,V,Pi.smul_apply,PiLp.smul_apply,←smul_sub,smul_mul_smul_comm]
 rw [smul_eq_mul];congr 1;/-> ⊢ t * t * t * t * t * t * t * t * t * t * t = t ^ 11 -/ ring
lemma gu {t:ℝ} (p : 0<t) : G (U t) := ⟨contDiff_const.mul (gw.d.comp (by fun_prop)),(gw.c.comp_smul p.ne').mul_left⟩
lemma tu {t:ℝ} (p : 0<t) (i) : T (U t) i=t^2*(T W i/∫ x,W x^2) := by
 have e x v : fderiv ℝ (U t) x v=t*(nn t*fderiv ℝ W (t•x) v) := by
  have : HasFDerivAt (U t) _ x := ((gw.d.differentiable (by simp) (t•x)).hasFDerivAt.comp x ((hasFDerivAt_id (𝕜:=ℝ) x).const_smul t)).const_mul (nn t)
  --> this : HasFDerivAt (U t) (nn t • fderiv ℝ W (t • x) ∘SL (t • ContinuousLinearMap.id ℝ X)) x
  rw [this.fderiv];simp;/-> ⊢ nn t * (t * (fderiv ℝ W (t • x)) v) = t * (nn t * (fderiv ℝ W (t • x)) v) -/ ring
 simp only [T,e,mul_pow t,integral_const_mul,fun v=>sc p fun x=>fderiv ℝ W x v,Finset.sum_div,Finset.mul_sum]
lemma ex : ∃ u:Fin 4→X→ℝ,∀ c:Fin 4→ℝ,∑ a,c a^2=1 → states.IsState (∑ a,c a•u a) ∧ states.energy (∑ a,c a•u a)≤7.78 := by
 have ev i : ∀ᶠ t:ℝ in 𝓝 0,∑ a:Fin 4,(t*2^a.val)^2*(T W i/∫ x,W x^2)<1e-9 :=
  ContinuousAt.eventually_lt (by fun_prop) continuousAt_const (by norm_num)
 obtain ⟨t,p,e⟩ := (eventually_all.2 ev).exists_gt
 --> t : ℝ;  p : 0 < t;  e : ∀ (i : Fin 7), ∑ a, (t * 2 ^ ↑a) ^ 2 * (T W i / ∫ (x : X), W x ^ 2) < 1e-9
 let r (a:Fin 4) := t*2^a.val
 have rp a : 0<r a := by positivity
 have g a := gu (rp a)
 --> g : ∀ (a : Fin 4), G (U (r a))
 refine ⟨fun a=>U (r a),fun c n=>?_⟩
 --> c : Fin 4 → ℝ;  n : ∑ a, c a ^ 2 = 1
 --> ⊢ states.IsState (∑ a, c a • (fun a => U (r a)) a) ∧ states.energy (∑ a, c a • (fun a => U (r a)) a) ≤ 7.78
 rw [show ∑ a,c a•U (r a)=fun x=>∑ a,c a*U (r a) x by ext;/-> x✝ : X  ⊢ (∑ a, c a • U (r a)) x✝ = ∑ a, c a * U (r a) x✝ -/ simp]
 --> ⊢ (states.IsState fun x => ∑ a, c a * U (r a) x) ∧ (states.energy fun x => ∑ a, c a * U (r a) x) ≤ 7.78
 have h : G fun x=>∑ a,c a*U (r a) x := by
  refine ⟨ContDiff.sum fun a _=>contDiff_const.mul (g a).d,?_⟩
  --> ⊢ HasCompactSupport fun x => ∑ a, c a * U (r a) x
  have k a : HasCompactSupport fun x=>c a*U (r a) x := (g a).c.mul_left
  simp only [Fin.sum_univ_four]
  --> ⊢ HasCompactSupport fun x => c 0 * U (r 0) x + c 1 * U (r 1) x + c 2 * U (r 2) x + c 3 * U (r 3) x
  exact (((k 0).add (k 1)).add (k 2)).add (k 3)
 have o x a b (l:a<b) : c a*U (r a) x*(c b*U (r b) x)=0 := by
  by_contra z
  --> z : ¬c a * U (r a) x * (c b * U (r b) x) = 0  ⊢ False
  have A := su (x:=r a•x) fun e=>z (by simp [U,e])
  --> A : 29 < Q (r a • x) ∧ Q (r a • x) < 33
  have C := su (x:=r b•x) fun e=>z (by simp [U,e])
  --> C : 29 < Q (r b • x) ∧ Q (r b • x) < 33
  simp only [qs,r,mul_pow] at A C
  --> A : 29 < t ^ 2 * (2 ^ ↑a) ^ 2 * Q x ∧ t ^ 2 * (2 ^ ↑a) ^ 2 * Q x < 33
  --> C : 29 < t ^ 2 * (2 ^ ↑b) ^ 2 * Q x ∧ t ^ 2 * (2 ^ ↑b) ^ 2 * Q x < 33
  fin_cases a <;> fin_cases b <;> simp at l <;> norm_num at A C <;> linarith [A.1,C.2]
 have s : states.IsState fun x=>∑ a,c a*U (r a) x := by
  refine ⟨h.d,h.c,?_,?_⟩
  --> ⊢ states.Allowed fun x => ∑ a, c a * U (r a) x
  · convert al (fun q=>∑ a,c a*nn (r a)*r a^11*bu (r a^2*q)) using 2
    --> x✝ : Fin 7 → Space
    --> ⊢ ∑ a, c a * U (r a) x✝ = P x✝ * ∑ a, c a * nn (r a) * r a ^ 11 * ↑bu (r a ^ 2 * Q x✝)
    simp only [U,W,ps,qs,Fin.sum_univ_four];ring
  --> ⊢ ∫ (x : Fin 7 → Space), (fun x => ∑ a, c a * U (r a) x) x ^ 2 = 1
  have q x : (∑ a,c a*U (r a) x)^2=∑ a,c a^2*U (r a) x^2 := by
   simp only [Fin.sum_univ_four]
   --> ⊢ (c 0 * U (r 0) x + c 1 * U (r 1) x + c 2 * U (r 2) x + c 3 * U (r 3) x) ^ 2 = c 0 ^ 2 * U (r 0) x ^ 2 + c 1 ^ 2 * U (r 1) x ^ 2 + c 2 ^ 2 * U (r 2) x ^ 2 + c 3 ^ 2 * U (r 3) x ^ 2
   linear_combination 2*(o x 0 1 (by decide)+o x 0 2 (by decide)+o x 0 3 (by decide)+o x 1 2 (by decide)+o x 1 3 (by decide)+o x 2 3 (by decide))
  simp only [q]
  --> ⊢ ∫ (x : Fin 7 → Space), ∑ a, c a ^ 2 * U (r a) x ^ 2 = 1
  rw [integral_finset_sum _ fun a _=>(g a).s.const_mul _]
  --> ⊢ ∑ i, ∫ (a : X), c i ^ 2 * U (r i) a ^ 2 = 1
  simp only [integral_const_mul,U,sc (rp _) W,div_self wp.ne',mul_one,n]
 refine ⟨s,upp s fun i=>le_trans ?_ (e i).le⟩
 --> i : Fin 7
 --> ⊢ T (fun x => ∑ a, c a * U (r a) x) i ≤ ∑ a, (t * 2 ^ ↑a) ^ 2 * (T W i / ∫ (x : X), W x ^ 2)
 refine le_trans ?_ (Finset.sum_le_sum fun a _=>(tu (rp a) i).le)
 --> ⊢ T (fun x => ∑ a, c a * U (r a) x) i ≤ ∑ i_1, T (U (r i_1)) i
 unfold T
 --> ⊢ ∑ k, ∫ (x : X), (fderiv ℝ (fun x => ∑ a, c a * U (r a) x) x) (ee i k) ^ 2 ≤ ∑ i_1, ∑ k, ∫ (x : X), (fderiv ℝ (U (r i_1)) x) (ee i k) ^ 2
 rw [Finset.sum_comm]
 --> ⊢ … ≤ ∑ y, ∑ x, ∫ (x_1 : X), (fderiv ℝ (U (r x)) x_1) (ee i y) ^ 2
 refine Finset.sum_le_sum fun k _=>?_
 --> k : Fin 3;  x✝ : k ∈ Finset.univ  ⊢ … ≤ ∑ x, ∫ (x_1 : X), (fderiv ℝ (U (r x)) x_1) (ee i k) ^ 2
 rw [←integral_finset_sum _ fun a _=>((g a).D _).s]
 --> ⊢ … ≤ ∫ (a : X), ∑ i_1, (fderiv ℝ (U (r i_1)) a) (ee i k) ^ 2
 refine integral_mono (h.D _).s (integrable_finset_sum _ fun a _=>((g a).D _).s) fun x=>?_
 --> x : X
 --> ⊢ (fderiv ℝ (fun x => ∑ a, c a * U (r a) x) x) (ee i k) ^ 2 ≤ ∑ i_1, (fderiv ℝ (U (r i_1)) x) (ee i k) ^ 2
 beta_reduce
 rw [(HasFDerivAt.fun_sum fun a _=>((g a).d.differentiable (by simp) x).hasFDerivAt.const_mul (c a)).fderiv]
 --> ⊢ (∑ i, c i • fderiv ℝ (U (r i)) x) (ee i k) ^ 2 ≤ ∑ i_1, (fderiv ℝ (U (r i_1)) x) (ee i k) ^ 2
 simpa [n] using Finset.sum_mul_sq_le_sq_mul_sq .univ c fun a=>fderiv ℝ (U (r a)) x (ee i k)
theorem main : Facts → Claim (-231.02) ∧ ¬Claim (7.781) := by
 intro _
 --> a✝ : Facts
 have l : (-231.02:ℝ)∈lowerBounds {E|∃ u:Fin 4→X→ℝ,∀ c:Fin 4→ℝ,∑ a,c a^2=1 → states.IsState (∑ a,c a•u a) ∧ states.energy (∑ a,c a•u a)≤E} := by
  rintro E ⟨u,h⟩
  --> E : ℝ;  u : Fin 4 → X → ℝ
  --> h : ∀ (c : Fin 4 → ℝ), ∑ a, c a ^ 2 = 1 → states.IsState (∑ a, c a • u a) ∧ states.energy (∑ a, c a • u a) ≤ E
  --> ⊢ -231.02 ≤ E
  have := h (fun _=>1/2) (by norm_num)
  --> this : states.IsState (∑ a, (1 / 2) • u a) ∧ states.energy (∑ a, (1 / 2) • u a) ≤ E
  exact (low this.1).trans this.2
 have u : quantity≤7.78 := csInf_le ⟨_,l⟩ ex
 exact ⟨le_csInf ⟨_,ex⟩ l,by unfold Claim;/-> ⊢ ¬7.781 ≤ quantity -/ linarith⟩
```
